# The free energy of He₂BH⁺: bounds proved in Lean

## Problem

I want rigorous lower and upper bounds on the Helmholtz free energy of the cluster He₂BH⁺ in a cavity, −T log Tr exp(−H/T), in hartree. The temperature T is 0.32 hartree, and the trace runs over all states of exactly 9 electrons, with all their spin states. A hard wall, on which the wave function vanishes, keeps the electrons inside a box about the origin, where |x|, |y| and |z| are below 4.4, 6.9 and 5.9 bohr. Otherwise the Hamiltonian is the nonrelativistic Coulomb one, with fixed point nuclei, and the energy includes their repulsion. The Lean file below gives their positions in bohr.

## Result

The exact value is between -125.27 and -29.3777. The bounds differ by 77% of the size of the lower one.

## The claim in Lean 4

```lean
import Mathlib

open MeasureTheory

abbrev Space := EuclideanSpace ℝ (Fin 3)

/-- `N` quantum particles: their masses, their potential energy, and a condition on their wave function. -/
structure Particles (N : ℕ) where
  mass : Fin N → ℝ
  potential : (Fin N → Space) → ℝ
  Allowed : ((Fin N → Space) → ℝ) → Prop

def Particles.IsState {N : ℕ} (S : Particles N) (ψ : (Fin N → Space) → ℝ) : Prop :=
  ContDiff ℝ (⊤ : ℕ∞) ψ ∧ HasCompactSupport ψ ∧ S.Allowed ψ ∧ ∫ x, ψ x ^ 2 = 1

noncomputable def kinetic {N : ℕ} (mass : Fin N → ℝ) (ψ : (Fin N → Space) → ℝ)
    (x : Fin N → Space) : ℝ :=
  ∑ i, ∑ k, fderiv ℝ ψ x (Pi.single i (EuclideanSpace.single k 1)) ^ 2 / (2 * mass i)

noncomputable def Particles.energy {N : ℕ} (S : Particles N) (ψ : (Fin N → Space) → ℝ) : ℝ :=
  ∫ x, (kinetic S.mass ψ x + S.potential x * ψ x ^ 2)

noncomputable def Particles.groundEnergy {N : ℕ} (S : Particles N) : ℝ :=
  sInf (S.energy '' {ψ | S.IsState ψ})

/-- The Pauli principle for electrons, of which the first `up` have spin up and the rest spin down. -/
def Pauli {N : ℕ} (up : ℕ) (ψ : (Fin N → Space) → ℝ) : Prop :=
  ∀ i j : Fin N, i ≠ j → (i.val < up ↔ j.val < up) → ∀ x, ψ (x ∘ Equiv.swap i j) = -ψ x

/-- The Coulomb energy of electrons at `x`, among nuclei given as (charge, position). -/
noncomputable def coulomb {N : ℕ} (nuclei : List (ℝ × Space)) (x : Fin N → Space) : ℝ :=
  ∑ i, ((∑ j ∈ Finset.Iio i, 1 / ‖x i - x j‖) - (nuclei.map fun n => n.1 / ‖x i - n.2‖).sum)

/-- The Coulomb repulsion of the nuclei, with each pair counted once. -/
noncomputable def nuclearRepulsion : List (ℝ × Space) → ℝ
  | [] => 0
  | n :: rest => (rest.map fun m => n.1 * m.1 / ‖n.2 - m.2‖).sum + nuclearRepulsion rest

/-- `N` electrons, `up` of them with spin up, among fixed nuclei. -/
noncomputable def molecule (N up : ℕ) (nuclei : List (ℝ × Space)) : Particles N where
  mass _ := 1
  potential x := coulomb nuclei x + nuclearRepulsion nuclei
  Allowed := Pauli up

/-- The same particles, with a further condition on their wave function. -/
def Particles.restrict {N : ℕ} (S : Particles N) (P : ((Fin N → Space) → ℝ) → Prop) : Particles N :=
  { S with Allowed := fun ψ => S.Allowed ψ ∧ P ψ }

/-- The same particles, with `V` added to their potential energy. -/
def Particles.perturb {N : ℕ} (S : Particles N) (V : (Fin N → Space) → ℝ) : Particles N :=
  { S with potential := fun x => S.potential x + V x }

/-- The energy levels, by the min-max principle. They are counted from 0, with multiplicity. -/
noncomputable def Particles.level {N : ℕ} (S : Particles N) (k : ℕ) : ℝ :=
  sInf {E | ∃ ψ : Fin (k + 1) → (Fin N → Space) → ℝ, ∀ c : Fin (k + 1) → ℝ, ∑ a, c a ^ 2 = 1 →
    S.IsState (∑ a, c a • ψ a) ∧ S.energy (∑ a, c a • ψ a) ≤ E}

noncomputable def mean {N : ℕ} (f ψ : (Fin N → Space) → ℝ) : ℝ :=
  ∫ x, f x * ψ x ^ 2

/-- The value of `A` in the ground state, or its least value if there are several: the lower limit of
`A ψ` as the energy of `ψ` tends to the lowest. -/
noncomputable def Particles.groundValue {N : ℕ} (S : Particles N) (A : ((Fin N → Space) → ℝ) → ℝ) : ℝ :=
  sSup {a | ∃ ε > 0, ∀ ψ, S.IsState ψ → S.energy ψ ≤ S.groundEnergy + ε → a ≤ A ψ}

/-- The same particles, kept inside `region` by a hard wall. -/
def Particles.confine {N : ℕ} (S : Particles N) (region : Set Space) : Particles N :=
  S.restrict fun ψ => ∀ x, ψ x ≠ 0 → ∀ i, x i ∈ region

/-- The trace of exp(-H / T), as a supremum over finite orthonormal families of states. -/
noncomputable def Particles.partitionFunction {N : ℕ} (S : Particles N) (T : ℝ) : ℝ :=
  sSup {Z | ∃ (n : ℕ) (ψ : Fin n → (Fin N → Space) → ℝ), (∀ a, S.IsState (ψ a)) ∧
    (∀ a b, a ≠ b → ∫ x, ψ a x * ψ b x = 0) ∧ Z = ∑ a, Real.exp (-S.energy (ψ a) / T)}

noncomputable def nuclei : List (ℝ × Space) :=
  [(5, !₂[0.412, -1.495, 0]), (1, !₂[-1.817, -2.013, 0]), (2, !₂[-0.061, 2.372, 2.634]),
   (2, !₂[-0.061, 2.372, -2.634])]

def region : Set Space :=
  {r | |r 0| < 4.4 ∧ |r 1| < 6.9 ∧ |r 2| < 5.9}

noncomputable def quantity : ℝ :=
  -0.32 * Real.log (∑ up ∈ Finset.range 10,
    ((molecule 9 up nuclei).confine region).partitionFunction 0.32)

def Claim (bound : ℝ) : Prop :=
  bound ≤ quantity
```

## Numerical facts

These assertions were checked in ball arithmetic. The proof assumes them, as the proposition `Facts` about exact real numbers, with their definitions in the namespace `Numerics`. A body of `...` stands for an array in the certificate.

```python
# Left out here: 62 repetitive lines, which define qm_gauss_derivative, qm_gauss_coefficient, qm_boys_down, qm_hermite_coulomb, qm_expansion, qm_product, qm_overlap, qm_slopes, qm_triple.

def ll(k: Nat) -> Real:
    return 4.4 if k==0 else 6.9 if k==1 else 5.9
def rr(k: Nat) -> Real:
    return exp(-(25/144*3.2*pi/(2*ll(k))))
zz=prod(exp(25/144*2.56)/(1-rr(j%3)) for j in range(27))
assert show(0.32*log(10*zz))<=21.37

def al(p: Nat) -> Real: ...
def ce(p: Nat,k: Nat) -> Real: ...
def co(i: Nat,p: Nat) -> Real: ...
def nz(a: Nat) -> Real:
    return (real(5) if a==0 else real(1) if a==1 else real(2) if a==2 else real(2))
def nx(a: Nat,k: Nat) -> Real:
    return ((real(0.412) if k==0 else real(-1.495) if k==1 else real(0)) if a==0 else (real(-1.817) if k==0 else real(-2.013) if k==1 else real(0)) if a==1 else (real(-0.061) if k==0 else real(2.372) if k==1 else real(2.634)) if a==2 else (real(-0.061) if k==0 else real(2.372) if k==1 else real(-2.634)))
nr=sum(nz(a)*nz(b)/sqrt(sum((nx(a,k)-nx(b,k))**2 for k in range(3))) for a in range(4) for b in range(a))
@table(31,31)
def ov(p: Nat,q: Nat) -> Real:
    return prod(qm_overlap(al(p),ce(p,j),0,al(q),ce(q,j),0) for j in range(3))
@table(5,5)
def gw(i: Nat,j: Nat) -> Real:
    return sum(co(j,p)*sum(ov(p,q)*co(i,q) for q in range(31)) for p in range(31))-sum(gw(k,j)*gw(k,i)/gw(k,k) for k in range(i))
@table(5,31)
def gu(i: Nat,p: Nat) -> Real:
    return (co(i,p)-sum(gw(k,i)/sqrt(gw(k,k))*gu(k,p) for k in range(i)))/sqrt(gw(i,i))
@table(31,31)
def da(p: Nat,q: Nat) -> Real:
    return sum(gu(i,p)*gu(i,q) for i in range(5))
@table(31,31)
def db(p: Nat,q: Nat) -> Real:
    return sum(gu(i,p)*gu(i,q) for i in range(4))
@table(31,31,3)
def pc(p: Nat,q: Nat,k: Nat) -> Real:
    return (al(p)*ce(p,k)+al(q)*ce(q,k))/(al(p)+al(q))
@table(31,31)
def kk(p: Nat,q: Nat) -> Real:
    return qm_product(al(p),ce(p,0),0,al(q),ce(q,0),0,0)*qm_product(al(p),ce(p,1),0,al(q),ce(q,1),0,0)*qm_product(al(p),ce(p,2),0,al(q),ce(q,2),0,0)
def ki(p: Nat,q: Nat) -> Real:
    return sum(prod(qm_slopes(al(p),ce(p,j),0,al(q),ce(q,j),0) if j==k else qm_overlap(al(p),ce(p,j),0,al(q),ce(q,j),0) for j in range(3)) for k in range(3))
def att(p: Nat,q: Nat,a: Nat) -> Real:
    return 2*pi/(al(p)+al(q))*kk(p,q)*boys(0,(al(p)+al(q))*sum((pc(p,q,k)-nx(a,k))**2 for k in range(3)))
def er(p: Nat,q: Nat,r: Nat,s: Nat) -> Real:
    return 2*pi**2*sqrt(pi/((al(p)+al(q))+(al(r)+al(s))))/((al(p)+al(q))*(al(r)+al(s)))*kk(p,q)*kk(r,s)*boys(0,(al(p)+al(q))*(al(r)+al(s))/((al(p)+al(q))+(al(r)+al(s)))*sum((pc(p,q,k)-pc(r,s,k))**2 for k in range(3)))
@table(31,31)
def mo(p: Nat,q: Nat) -> Real:
    return sum((1/(0.9*ll(k)))**16*prod(qm_triple(al(p),ce(p,j),0,al(q),ce(q,j),0,0,0,16 if j==k else 0) for j in range(3)) for k in range(3))
en=nr+sum((da(p,q)+db(p,q))*(ki(p,q)/2-sum(nz(a)*att(p,q,a) for a in range(4))) for p in range(31) for q in range(31))+sum(((da(p,q)+db(p,q))*(da(r,s)+db(r,s))-da(p,s)*da(q,r)-db(p,s)*db(q,r))*er(p,q,r,s) for p in range(31) for q in range(31) for r in range(31) for s in range(31))/2
tl=sum((da(p,q)+db(p,q))*mo(p,q) for p in range(31) for q in range(31))
assert all(0<al(p) for p in range(31))
assert all(0<gw(i,i) for i in range(5))
assert 7<=show(nr)
assert show(show(en)+300*tl)< -29.3777
```

The certificate's arrays, by value or by size: al: 31; ce: 31 × 3; co: 5 × 31.

The calls to `show` printed:

```text
[21.36674218958874710515657 +/- 1.40e-24]
[7.936717265916544025861788 +/- 2.20e-25]
[-29.93173183442460793556522 +/- 3.11e-24]
[-29.37770599734474088752592 +/- 1.92e-24]
```

## Proof

Comments that start with `-->` or `/->` are Lean's own output: what is new in the first goal and its hypotheses before the next tactic, apart from very long entries. In them, … is a subterm that hasn't changed since that goal or hypothesis was last shown.

```lean
-- Left out here: 1361 repetitive declarations (Config, unit, unitOf, …, admits_confined).
section
open QM Finset Real
noncomputable section
def pB:Space:=!₂[0.412,-1.495,0]
def pH:Space:=!₂[-1.817,-2.013,0]
def pC:Space:=!₂[-0.061,2.372,2.634]
def pD:Space:=!₂[-0.061,2.372,-2.634]
def th (x:Space):ℝ:=π*(1000000/17729114)*(-0.518*(x 0-0.412)+2.229*(x 1+1.495))
@[fun_prop] lemma tht:Tempered th:=by unfold th;fun_prop
@[fun_prop] lemma ths:ContDiff ℝ (⊤:ℕ∞) th:=by unfold th;/-> ⊢ ContDiff ℝ ↑⊤ fun x => π * (1000000 / 17729114) * (-0.518 * (x.ofLp 0 - 0.412) + 2.229 * (x.ofLp 1 + 1.495)) -/ fun_prop
lemma pis:π^2≤9.87:=by nlinarith [pi_pos,pi_lt_d4]
lemma thl (x y:Space):|th x-th y|≤0.406*‖x-y‖:=by
 apply abs_le_of_sq_le_sq _ (by positivity)
 --> ⊢ (th x - th y) ^ 2 ≤ (0.406 * ‖x - y‖) ^ 2
 rw [mul_pow,EuclideanSpace.norm_sq_eq]
 --> ⊢ (th x - th y) ^ 2 ≤ 0.406 ^ 2 * ∑ i, ‖(x - y).ofLp i‖ ^ 2
 simp [Fin.sum_univ_three,th]
 --> ⊢ (π * (1000000 / 17729114) * (-(0.518 * (x.ofLp 0 - 0.412)) + 2.229 * (x.ofLp 1 + 1.495)) - π * (1000000 / 17729114) * (-(0.518 * (y.ofLp 0 - 0.412)) + 2.229 * (y.ofLp 1 + 1.495))) ^ 2 ≤ 0.406 ^ 2 * ((x.ofLp 0 - y.ofLp 0) ^ 2 + (x.ofLp 1 - y.ofLp 1) ^ 2 + (x.ofLp 2 - y.ofLp 2) ^ 2)
 nlinarith [mul_le_mul_of_nonneg_right pis (sq_nonneg (-0.518*(x 0-y 0)+2.229*(x 1-y 1))),sq_nonneg (2.229*(x 0-y 0)+0.518*(x 1-y 1)),sq_nonneg (x 0-y 0),sq_nonneg (x 1-y 1),sq_nonneg (x 2-y 2)]
lemma thg (x):gradSq (fun x=>cos (th x)) x+gradSq (fun x=>sin (th x)) x≤0.166:=by
 have d:DifferentiableAt ℝ th x:=by unfold th;/-> ⊢ DifferentiableAt ℝ (fun x => π * (1000000 / 17729114) * (-0.518 * (x.ofLp 0 - 0.412) + 2.229 * (x.ofLp 1 + 1.495))) x -/ fun_prop
 have e (v:Space):pd v th x=π*(1000000/17729114)*(-0.518*v 0+2.229*v 1):=by
  apply pd_of_line d
  --> ⊢ HasDerivAt (fun t => th (x + t • v)) (π * (1000000 / 17729114) * (-0.518 * v.ofLp 0 + 2.229 * v.ofLp 1)) 0
  have:(fun t:ℝ=>th (x+t•v))=fun t=>t*(π*(1000000/17729114)*(-0.518*v 0+2.229*v 1))+th x:=by ext t;simp [th];/-> t : ℝ  ⊢ π * (1000000 / 17729114) * (-(0.518 * (x.ofLp 0 + t * v.ofLp 0 - 0.412)) + 2.229 * (x.ofLp 1 + t * v.ofLp 1 + 1.495)) = t * (π * (1000000 / 17729114) * (-(0.518 * v.ofLp 0) + 2.229 * v.ofLp 1)) + π * (1000000 / 17729114) * (-(0.518 * (x.ofLp 0 - 0.412)) + 2.229 * (x.ofLp 1 + 1.495)) -/ ring
  rw [this];/-> ⊢ HasDerivAt (fun t => t * … + th x) (π * (1000000 / 17729114) * (-0.518 * v.ofLp 0 + 2.229 * v.ofLp 1)) 0 -/ exact (hasDerivAt_mul_const _).add_const _
 simp only [gradSq,pd_comp (hasDerivAt_cos _) d,pd_comp (hasDerivAt_sin _) d,mul_pow,neg_sq,sin_sq,e]
 --> ⊢ ∑ x_1, (1 - cos (th x) ^ 2) * (π ^ 2 * (1000000 / 17729114) ^ 2 * (-0.518 * (unit x_1).ofLp 0 + 2.229 * (unit x_1).ofLp 1) ^ 2) + ∑ x_1, cos (th x) ^ 2 * (π ^ 2 * (1000000 / 17729114) ^ 2 * (-0.518 * (unit x_1).ofLp 0 + 2.229 * (unit x_1).ofLp 1) ^ 2) ≤ 0.166
 simp [Fin.sum_univ_three,QM.unit]
 --> ⊢ (1 - cos (th x) ^ 2) * (π ^ 2 * (1000000 / 17729114) ^ 2 * 0.518 ^ 2) + (1 - cos (th x) ^ 2) * (π ^ 2 * (1000000 / 17729114) ^ 2 * 2.229 ^ 2) + (cos (th x) ^ 2 * (π ^ 2 * (1000000 / 17729114) ^ 2 * 0.518 ^ 2) + cos (th x) ^ 2 * (π ^ 2 * (1000000 / 17729114) ^ 2 * 2.229 ^ 2)) ≤ 0.166
 nlinarith [pis]
def vv (y:Space):ℝ:= -(nuclei.map fun n=>n.1/‖y-n.2‖).sum
lemma vve:vv=fun y=> -(5/‖y-pB‖+(1/‖y-pH‖+(2/‖y-pC‖+2/‖y-pD‖))):=by
 ext y;simp only [vv,nuclei,List.map,List.sum_cons,List.sum_nil,add_zero];/-> y : Space  ⊢ -(5 / ‖y - !₂[0.412, -1.495, 0]‖ + (1 / ‖y - !₂[-1.817, -2.013, 0]‖ + (2 / ‖y - !₂[-61e-3, 2.372, 2.634]‖ + 2 / ‖y - !₂[-61e-3, 2.372, -2.634]‖))) = … -/ rfl
@[fun_prop] lemma vvw:Weight vv:=by rw [vve];/-> ⊢ Weight fun y => -(5 / ‖y - pB‖ + (1 / ‖y - pH‖ + (2 / ‖y - pC‖ + 2 / ‖y - pD‖))) -/ fun_prop
lemma rest (x:Space): (5/‖x-pB‖+1/‖x-pH‖)*sin (th x)^2+(2/‖x-pC‖+2/‖x-pD‖)*cos (th x)^2≤2.93:=by
 have k (s r:ℝ) (h:|s|≤0.406*r):s^2/r≤0.406*|s|:=by
  apply div_le_of_le_mul₀ (by linarith [abs_nonneg s]) (by positivity)
  --> ⊢ s ^ 2 ≤ 0.406 * |s| * r
  nlinarith [abs_nonneg s,sq_abs s]
 have a (p) (h:th p=0):=k (sin (th x)) ‖x-p‖ (by simpa [h] using (abs_sin_sub_sin_le _ _).trans (thl x p))
 --> a : ∀ (p : Space), th p = 0 → sin (th x) ^ 2 / ‖x - p‖ ≤ 0.406 * |sin (th x)|
 have b (p) (h:th p=π/2):=k (cos (th x)) ‖x-p‖ (by simpa [h] using (abs_cos_sub_cos_le _ _).trans (thl x p))
 --> b : ∀ (p : Space), th p = π / 2 → cos (th x) ^ 2 / ‖x - p‖ ≤ 0.406 * |cos (th x)|
 have:6*|sin (th x)|+4*|cos (th x)|≤7.215:=by
  nlinarith [sq_abs (sin (th x)),sq_abs (cos (th x)),sin_sq_add_cos_sq (th x),sq_nonneg (|sin (th x)|-6/7.21),sq_nonneg (|cos (th x)|-4/7.21)]
 linear_combination 0.406*this+5*a pB (by simp [th,pB])+a pH (by norm_num [th,pH])+2*b pC (by simp [th,pC];ring)+2*b pD (by simp [th,pD];/-> ⊢ π * (1000000 / 17729114) * (-(0.518 * (-61e-3 - 0.412)) + 2.229 * (2.372 + 1.495)) = π / 2 -/ ring)
def hy (Z:ℝ) (p x:Space):=hydrogenState Z (0,0,0) (x-p)
lemma hyr {Z} (h:0<Z) (p):Rapid (hy Z p):=by
 unfold hy;simp only [hydrogenState_zero h];/-> ⊢ Rapid fun x => √(Z ^ 3 / π) * rexp (-Z * ‖x - p‖) -/ fun_prop (disch:=positivity)
lemma sh1:hydrogenShells 1={(0,0,0)}:=by decide
lemma hyn {Z} (h:0<Z) (p):∫x,hy Z p x^2=1:=by
 unfold hy
 --> ⊢ ∫ (x : Space), hydrogenState Z (0, 0, 0) (x - p) ^ 2 = 1
 rw [integral_sub_right_eq_self (fun x=>hydrogenState Z (0,0,0) x^2)]
 --> ⊢ ∫ (x : Space), hydrogenState Z (0, 0, 0) x ^ 2 ∂volume = 1
 have m:(0,0,0)∈hydrogenShells 1:=by simp [sh1]
 simpa [sq] using hydrogenState_orthonormal h m m
def ZZ:Fin 4→ℝ:=![6.75,6.75,4.5,4.5]
lemma zp (a):0<ZZ a:=by fin_cases a<;>norm_num [ZZ]
def ch (a:Fin 4) (x:Space):=if a.val<2 then cos (th x) else sin (th x)
def ff (a:Fin 4) (x:Space):=hy (ZZ a) (![pB,pH,pC,pD] a) x*ch a x
def ww:Fin 4→ℝ:=![14.24,2.85,2.22,2.22]
lemma ffr (a):Rapid (ff a):=by
 have:=hyr (zp a) (![pB,pH,pC,pD] a)
 --> this : Rapid (hy (ZZ a) (![pB, pH, pC, pD] a))
 unfold ff ch;/-> ⊢ Rapid fun x => hy (ZZ a) (![pB, pH, pC, pD] a) x * if ↑a < 2 then cos (th x) else sin (th x) -/ split_ifs<;>fun_prop
lemma ffn (a):∫x,ff a x^2≤1:=by
 have:=hyr (zp a) (![pB,pH,pC,pD] a)
 --> this : Rapid (hy (ZZ a) (![pB, pH, pC, pD] a))
 have:=ffr a
 --> this : Rapid (ff a)
 rw [←hyn (zp a) (![pB,pH,pC,pD] a)]
 --> ⊢ ∫ (x : Space), ff a x ^ 2 ≤ ∫ (x : Space), hy (ZZ a) (![pB, pH, pC, pD] a) x ^ 2
 refine integral_mono (by fun_prop) (by fun_prop) fun x=>?_
 --> x : Space  ⊢ ff a x ^ 2 ≤ hy (ZZ a) (![pB, pH, pC, pD] a) x ^ 2
 simp only [ff,mul_pow,ch]
 --> ⊢ … * (if ↑a < 2 then cos (th x) else sin (th x)) ^ 2 ≤ hy (ZZ a) (![pB, pH, pC, pD] a) x ^ 2
 apply mul_le_of_le_one_right (sq_nonneg _)
 --> ⊢ (if ↑a < 2 then cos (th x) else sin (th x)) ^ 2 ≤ 1
 split_ifs;/-> h✝ : ↑a < 2  ⊢ cos (th x) ^ 2 ≤ 1 -/ exacts [cos_sq_le_one _,sin_sq_le_one _]
lemma oneb (u:Space→ℝ) (hu:Test u): -9.076*∫x,u x^2≤form₁ (fun x=>9/8*vv x) u u+∑a,ww a*(∫x,ff a x*u x)^2:=by
 let c:=fun x=>cos (th x)*u x
 let s:=fun x=>sin (th x)*u x
 have hc:Test c:=⟨ths.cos.mul hu.1,hu.2.mul_left⟩
 have hs:Test s:=⟨ths.sin.mul hu.1,hu.2.mul_left⟩
 have g (Z:ℝ) (h:0<Z) (p) (n) (f) (hf:Test f):=hydrogen_shells h p n hf
 --> g : ∀ (Z : ℝ), 0 < Z → ∀ (p : Space) (n : ℕ) (f : Space → ℝ), Test f → (bohrLevel Z n * ∫ (x : Space), f x ^ 2) - ∑ q ∈ hydrogenShells n, (bohrLevel Z n - bohrLevel Z (q.2.2 + q.1)) * (∫ (x : Space), hydrogenState Z q (x - p) * f x) ^ 2 ≤ form₁ (fun x => -Z / ‖x - p‖) f f
 have fe (Z:ℝ) (p) (f) (hf:Test f):form₁ (fun x=> -Z/‖x-p‖) f f=(∫x,gradSq f x)/2-Z*∫x,1/‖x-p‖*f x^2:=by
  rw [form₁_self (by fun_prop) hf.trial,sub_eq_add_neg _ (Z*_),←neg_mul,←integral_const_mul]
  --> ⊢ (∫ (x : Space), gradSq f x) / 2 + ∫ (x : Space), -Z / ‖x - p‖ * f x ^ 2 = (∫ (x : Space), gradSq f x) / 2 + ∫ (a : Space), -Z * (1 / ‖a - p‖ * f a ^ 2)
  congr 2;ext x;/-> x : Space  ⊢ -Z / ‖x - p‖ * f x ^ 2 = -Z * (1 / ‖x - p‖ * f x ^ 2) -/ ring
 have g0 (p):=coulomb_le hs p 4.5
 --> g0 : ∀ (p : Space), 2 * 4.5 * ∫ (x : Space), 1 / ‖x - p‖ * s x ^ 2 ≤ (∫ (x : Space), gradSq s x) + 4.5 ^ 2 * ∫ (x : Space), s x ^ 2
 have gc (p):=g 6.75 (by norm_num) p 1 c hc
 --> gc : ∀ (p : Space), (bohrLevel 6.75 1 * ∫ (x : Space), c x ^ 2) - ∑ q ∈ hydrogenShells 1, (bohrLevel 6.75 1 - bohrLevel 6.75 (q.2.2 + q.1)) * (∫ (x : Space), hydrogenState 6.75 q (x - p) * c x) ^ 2 ≤ form₁ (fun x => -6.75 / ‖x - p‖) c c
 have gs (p):=g 4.5 (by norm_num) p 1 s hs
 --> gs : ∀ (p : Space), (bohrLevel 4.5 1 * ∫ (x : Space), s x ^ 2) - ∑ q ∈ hydrogenShells 1, (bohrLevel 4.5 1 - bohrLevel 4.5 (q.2.2 + q.1)) * (∫ (x : Space), hydrogenState 4.5 q (x - p) * s x) ^ 2 ≤ form₁ (fun x => -4.5 / ‖x - p‖) s s
 simp only [fe _ _ _ hc,fe _ _ _ hs,sh1,sum_singleton,bohrLevel] at gc gs
 --> gc : ∀ (p : Space), (-(6.75 / (↑1 + 1)) ^ 2 / 2 * ∫ (x : Space), c x ^ 2) - (-(6.75 / (↑1 + 1)) ^ 2 / 2 - -(6.75 / (↑(0 + 0) + 1)) ^ 2 / 2) * (∫ (x : Space), hydrogenState 6.75 (0, 0, 0) (x - p) * c x) ^ 2 ≤ (∫ (x : Space), gradSq c x) / 2 - 6.75 * ∫ (x : Space), 1 / ‖x - p‖ * c x ^ 2
 --> gs : ∀ (p : Space), (-(4.5 / (↑1 + 1)) ^ 2 / 2 * ∫ (x : Space), s x ^ 2) - (-(4.5 / (↑1 + 1)) ^ 2 / 2 - -(4.5 / (↑(0 + 0) + 1)) ^ 2 / 2) * (∫ (x : Space), hydrogenState 4.5 (0, 0, 0) (x - p) * s x) ^ 2 ≤ (∫ (x : Space), gradSq s x) / 2 - 4.5 * ∫ (x : Space), 1 / ‖x - p‖ * s x ^ 2
 have I:=ims_form₁ (V:=fun _=>0) (by fun_prop) univ (χ:=![fun x=>cos (th x),fun x=>sin (th x)]) (by intro a _;fin_cases a<;>simp<;>fun_prop) (by simp) hu.trial
 --> I : (∑ a, form₁ (fun x => 0) (fun x => ![fun x => cos (th x), fun x => sin (th x)] a x * u x) fun x => ![fun x => cos (th x), fun x => sin (th x)] a x * u x) = form₁ (fun x => 0 + ∑ a, gradSq (![fun x => cos (th x), fun x => sin (th x)] a) x / 2) u u
 simp only [Fin.sum_univ_two,Matrix.cons_val] at I
 --> I : ((form₁ (fun x => 0) (fun x => cos (th x) * u x) fun x => cos (th x) * u x) + form₁ (fun x => 0) (fun x => sin (th x) * u x) fun x => sin (th x) * u x) = form₁ (fun x => 0 + (gradSq (fun x => cos (th x)) x / 2 + gradSq (fun x => sin (th x)) x / 2)) u u
 change form₁ _ c c+form₁ _ s s=_ at I
 --> I : form₁ (fun x => 0) c c + form₁ (fun x => 0) s s = …
 have t1:Tempered fun x=>cos (th x):=by fun_prop
 have t2:Tempered fun x=>sin (th x):=by fun_prop
 rw [form₁_self (by fun_prop) hc.trial,form₁_self (by fun_prop) hs.trial,form₁_self (by unfold gradSq;fun_prop) hu.trial] at I
 --> I : ((∫ (x : Space), gradSq c x) / 2 + ∫ (x : Space), 0 * c x ^ 2) + ((∫ (x : Space), gradSq s x) / 2 + ∫ (x : Space), 0 * s x ^ 2) = (∫ (x : Space), gradSq u x) / 2 + ∫ (x : Space), (0 + …) * u x ^ 2
 simp only [zero_mul,integral_zero,zero_add] at I
 --> I : (∫ (x : Space), gradSq c x) / 2 + 0 + ((∫ (x : Space), gradSq s x) / 2 + 0) = (∫ (x : Space), gradSq u x) / 2 + ∫ (x : Space), … * u x ^ 2
 have N:(∫x,c x^2)+(∫x,s x^2)=∫x,u x^2:=by
  rw [←integral_add (by fun_prop) (by fun_prop)];/-> ⊢ ∫ (a : Space), c a ^ 2 + s a ^ 2 = ∫ (x : Space), u x ^ 2 -/ simp [c,s,mul_pow,←add_mul]
 have G:∫x,(gradSq (fun x=>cos (th x)) x/2+gradSq (fun x=>sin (th x)) x/2)*u x^2≤∫x,0.083*u x^2:=
  integral_mono (by unfold gradSq;fun_prop) (by fun_prop) fun x=>mul_le_mul_of_nonneg_right (by linarith [thg x]) (sq_nonneg _)
 have R:0≤∫x,vv x*u x^2+2.93*u x^2+5*(1/‖x-pB‖*c x^2)+1/‖x-pH‖*c x^2+2*(1/‖x-pC‖*s x^2)+2*(1/‖x-pD‖*s x^2):=by
  refine integral_nonneg fun x=>?_
  --> x : Space
  --> ⊢ 0 x ≤ vv x * u x ^ 2 + 2.93 * u x ^ 2 + 5 * (1 / ‖x - pB‖ * c x ^ 2) + 1 / ‖x - pH‖ * c x ^ 2 + 2 * (1 / ‖x - pC‖ * s x ^ 2) + 2 * (1 / ‖x - pD‖ * s x ^ 2)
  have:=mul_le_mul_of_nonneg_right (rest x) (sq_nonneg (u x))
  --> this : ((5 / ‖x - pB‖ + 1 / ‖x - pH‖) * sin (th x) ^ 2 + (2 / ‖x - pC‖ + 2 / ‖x - pD‖) * cos (th x) ^ 2) * u x ^ 2 ≤ 2.93 * u x ^ 2
  simp only [vve,c,s,mul_pow,sin_sq,Pi.zero_apply] at this ⊢
  --> this : ((5 / ‖x - pB‖ + 1 / ‖x - pH‖) * (1 - cos (th x) ^ 2) + …) * u x ^ 2 ≤ 2.93 * u x ^ 2
  --> ⊢ 0 ≤ -(5 / ‖x - pB‖ + (1 / ‖x - pH‖ + (2 / ‖x - pC‖ + 2 / ‖x - pD‖))) * u x ^ 2 + 2.93 * u x ^ 2 + 5 * (1 / ‖x - pB‖ * (cos (th x) ^ 2 * u x ^ 2)) + 1 / ‖x - pH‖ * (cos (th x) ^ 2 * u x ^ 2) + 2 * (1 / ‖x - pC‖ * ((1 - cos (th x) ^ 2) * u x ^ 2)) + 2 * (1 / ‖x - pD‖ * ((1 - cos (th x) ^ 2) * u x ^ 2))
  linear_combination this
 have F:∑a,ww a*(∫x,ff a x*u x)^2=14.24*(∫x,hy 6.75 pB x*c x)^2+2.85*(∫x,hy 6.75 pH x*c x)^2+2.22*(∫x,hy 4.5 pC x*s x)^2+2.22*(∫x,hy 4.5 pD x*s x)^2:=by
  simp [Fin.sum_univ_four,ww,ff,ch,ZZ,c,s,mul_assoc]
 clear_value c s
 simp (disch:=fun_prop) only [integral_add,integral_const_mul] at R G
 --> R : 0 ≤ (((((∫ (a : Space), vv a * u a ^ 2) + 2.93 * ∫ (a : Space), u a ^ 2) + 5 * ∫ (a : Space), 1 / ‖a - pB‖ * c a ^ 2) + ∫ (a : Space), 1 / ‖a - pH‖ * c a ^ 2) + 2 * ∫ (a : Space), 1 / ‖a - pC‖ * s a ^ 2) + 2 * ∫ (a : Space), 1 / ‖a - pD‖ * s a ^ 2
 --> G : … ≤ 83e-3 * ∫ (a : Space), u a ^ 2
 rw [F,form₁_self (by fun_prop) hu.trial]
 --> ⊢ -9.076 * ∫ (x : Space), u x ^ 2 ≤ ((∫ (x : Space), gradSq u x) / 2 + ∫ (x : Space), 9 / 8 * vv x * u x ^ 2) + (14.24 * (∫ (x : Space), hy 6.75 pB x * c x) ^ 2 + 2.85 * (∫ (x : Space), hy 6.75 pH x * c x) ^ 2 + 2.22 * (∫ (x : Space), hy 4.5 pC x * s x) ^ 2 + 2.22 * (∫ (x : Space), hy 4.5 pD x * s x) ^ 2)
 simp only [mul_assoc,integral_const_mul,hy]
 --> ⊢ -9.076 * ∫ (x : Space), u x ^ 2 ≤ ((∫ (x : Space), gradSq u x) / 2 + 9 / 8 * ∫ (a : Space), vv a * u a ^ 2) + (14.24 * (∫ (x : Space), hydrogenState 6.75 (0, 0, 0) (x - pB) * c x) ^ 2 + 2.85 * (∫ (x : Space), hydrogenState 6.75 (0, 0, 0) (x - pH) * c x) ^ 2 + 2.22 * (∫ (x : Space), hydrogenState 4.5 (0, 0, 0) (x - pC) * s x) ^ 2 + 2.22 * (∫ (x : Space), hydrogenState 4.5 (0, 0, 0) (x - pD) * s x) ^ 2)
 have P (Z p) (f:Space→ℝ):=sq_nonneg (∫x,hydrogenState Z (0,0,0) (x-p)*f x)
 --> P : ∀ (Z : ℝ) (p : Space) (f : Space → ℝ), 0 ≤ (∫ (x : Space), hydrogenState Z (0, 0, 0) (x - p) * f x) ^ 2
 have:0≤∫x,u x^2:=by positivity
 push_cast at gc gs
 --> gc : ∀ (p : Space), (-(6.75 / (1 + 1)) ^ 2 / 2 * ∫ (x : Space), c x ^ 2) - (-(6.75 / (1 + 1)) ^ 2 / 2 - -(6.75 / (0 + 1)) ^ 2 / 2) * … ≤ …
 --> gs : ∀ (p : Space), (-(4.5 / (1 + 1)) ^ 2 / 2 * ∫ (x : Space), s x ^ 2) - (-(4.5 / (1 + 1)) ^ 2 / 2 - -(4.5 / (0 + 1)) ^ 2 / 2) * … ≤ …
 linarith [gc pB,gc pH,gs pC,gs pD,g0 pC,g0 pD,P 6.75 pB c,P 6.75 pH c,P 4.5 pC s,P 4.5 pD s]
lemma many (hn:7≤nuclearRepulsion nuclei) {up} (h:up≤9) {u:Config 9→ℝ} (hu:Test u) (hp:Pauli up u):
 (∑i,∫x,gradSqOf i u x)/18-103.9*∫x,u x^2≤(molecule 9 up nuclei).energy u:=by
 have f (s):=filling_squares s h hp hu (v:=fun x=>9/8*vv x) (by fun_prop) (fun a _=>ffr a) (by intro a _;fin_cases a<;>norm_num [ww]) oneb
 --> f : ∀ (s : ℕ), (↑(spinCount 9 up s) * -9.076 - ∑ a, ww a * ∫ (y : Space), ff a y ^ 2) * ∫ (x : Config 9), u x ^ 2 ≤ ∑ i with spin up i = s, ((∫ (x : Config 9), gradSqOf i u x) / 2 + ∫ (x : Config 9), 9 / 8 * vv (x i) * u x ^ 2)
 have A:=add_spins (f 0) (f 1)
 --> A : ((↑(spinCount 9 up 0) * -9.076 - ∑ a, ww a * ∫ (y : Space), ff a y ^ 2) * ∫ (x : Config 9), u x ^ 2) + (↑(spinCount 9 up 1) * -9.076 - ∑ a, ww a * ∫ (y : Space), ff a y ^ 2) * ∫ (x : Config 9), u x ^ 2 ≤ ∑ i, ((∫ (x : Config 9), gradSqOf i u x) / 2 + ∫ (x : Config 9), 9 / 8 * vv (x i) * u x ^ 2)
 have C:(spinCount 9 up 0:ℝ)=9-spinCount 9 up 1:=by interval_cases up<;>norm_num [spinCount]
 have W:∑a,ww a*∫x,ff a x^2≤21.53:=by
  simp [Fin.sum_univ_four,ww];/-> ⊢ (((14.24 * ∫ (x : Space), ff 0 x ^ 2) + 2.85 * ∫ (x : Space), ff 1 x ^ 2) + 2.22 * ∫ (x : Space), ff 2 x ^ 2) + 2.22 * ∫ (x : Space), ff 3 x ^ 2 ≤ 21.53 -/ linarith [ffn 0,ffn 1,ffn 2,ffn 3]
 have P:∫x,(∑i,vv (x i)*u x^2)+7*u x^2≤∫x,(coulomb nuclei x+nuclearRepulsion nuclei)*u x^2:=by
  refine integral_mono (by fun_prop) (by fun_prop) fun x=>?_
  --> x : Config 9
  --> ⊢ ∑ i, vv (x i) * u x ^ 2 + 7 * u x ^ 2 ≤ (coulomb nuclei x + nuclearRepulsion nuclei) * u x ^ 2
  simp only [←sum_mul,←add_mul,coulomb,vv]
  --> ⊢ (∑ i, -(List.map (fun n => n.1 / ‖x i - n.2‖) nuclei).sum + 7) * u x ^ 2 ≤ (∑ i, (∑ j < i, 1 / ‖x i - x j‖ - (List.map (fun n => n.1 / ‖x i - n.2‖) nuclei).sum) + nuclearRepulsion nuclei) * u x ^ 2
  refine mul_le_mul_of_nonneg_right (add_le_add (sum_le_sum fun i _=>?_) hn) (sq_nonneg _)
  --> i : Fin 9;  x✝ : i ∈ univ  ⊢ … ≤ ∑ j < i, 1 / ‖x i - x j‖ - …
  have:0≤∑j∈Iio i,1/‖x i-x j‖:=by positivity
  linarith
 simp (disch:=fun_prop) only [integral_add,integral_finsetSum,integral_const_mul] at P
 --> P : (∑ i, ∫ (a : Config 9), vv (a i) * u a ^ 2) + 7 * ∫ (a : Config 9), u a ^ 2 ≤ …
 rw [energy_eq (regular_molecule _ _ _).weight hu.trial]
 --> ⊢ … ≤ ∑ i, (∫ (x : Config 9), gradSqOf i u x) / (2 * (molecule 9 up nuclei).mass i) + ∫ (x : Fin 9 → Space), (molecule 9 up nuclei).potential x * u x ^ 2
 simp only [molecule,C,mul_assoc,integral_const_mul,sum_add_distrib,←sum_div,←mul_sum] at A ⊢
 --> A : (((9 - ↑(spinCount 9 up 1)) * -9.076 - …) * ∫ (x : Config 9), u x ^ 2) + … ≤ (∑ i, ∫ (x : Config 9), gradSqOf i u x) / 2 + 9 / 8 * ∑ i, ∫ (a : Config 9), vv (a i) * u a ^ 2
 --> ⊢ … ≤ (∑ i, ∫ (x : Config 9), gradSqOf i u x) / (2 * 1) + ∫ (x : Fin 9 → Space), (coulomb nuclei x + nuclearRepulsion nuclei) * u x ^ 2
 have:0≤∫x,u x^2:=by positivity
 linarith [mul_le_mul_of_nonneg_right W this]
end
end

-- Module T
def T.Facts : Prop :=
  ((((0.32 : ℝ) * (Real.log ((10 : ℝ) * Numerics.«zz»)))) ≤ (21.37 : ℝ)) ∧
  True
section
open QM Finset Real Numerics
noncomputable section
lemma lp4 (k):4≤ll k:=by unfold ll;/-> ⊢ 4 ≤ if k = 0 then 4.4 else if k = 1 then 6.9 else 5.9 -/ split_ifs<;>norm_num
lemma reg (y:Space):y∈region↔∀k:Fin 3,|y k|<ll k:=by simp [region,Fin.forall_fin_succ,ll]
def ix:Fin 9×Fin 3≃Fin 27:=finProdFinEquiv
def fl:(Fin 27→ℝ)≃L[ℝ] Config 9:=LinearEquiv.toContinuousLinearEquiv
 {toFun:=fun x i=>.toLp 2 fun k=>x (ix (i,k))
  invFun:=fun x j=>x (ix.symm j).1 (ix.symm j).2
  map_add':=fun _ _=>rfl
  map_smul':=fun _ _=>rfl
  left_inv:=by intro x;simp
  right_inv:=by intro x;simp}
lemma fla (x i k):fl x i k=x (ix (i,k)):=rfl
abbrev mu (j:Fin 27):Measure ℝ:=volume.restrict (Set.Ico (-ll (j.val%3)) (ll (j.val%3)))
lemma fli:∃c:ℝ,0<c∧∀f:Config 9→ℝ,∫x,f (fl x)=c*∫x,f x := …  -- left out, as it's proved elsewhere
def ep (j:Fin 27) (n:ℕ):ℝ:=(n*π/(ll (j.val%3)- -ll (j.val%3)))^2
lemma geo (s:Finset (Fin 27→ℕ)):∑m∈s,exp (-(25/144)*∑j,ep j (m j))≤zz:=by
 simp only [mul_sum,exp_sum]
 --> ⊢ ∑ x ∈ s, ∏ x_1, rexp (-(25 / 144) * ep x_1 (x x_1)) ≤ zz
 refine (sum_le_sum_of_subset_of_nonneg (t:=Fintype.piFinset fun j=>s.image (· j)) (fun m h=>Fintype.mem_piFinset.2 fun j=>mem_image_of_mem _ h) (by intros;positivity)).trans ?_
 --> ⊢ ∑ i ∈ Fintype.piFinset fun j => image (fun x => x j) s, ∏ x, rexp (-(25 / 144) * ep x (i x)) ≤ zz
 rw [←prod_univ_sum _ (fun j n=>exp (-(25/144)*ep j n)),zz,prod_range]
 --> ⊢ ∏ i, ∑ j ∈ image (fun x => x i) s, rexp (-(25 / 144) * ep i j) ≤ ∏ i, rexp (25 / 144 * 2.56) / (1 - rr (↑i % 3))
 refine prod_le_prod (by intros;positivity) fun j _=>?_
 --> j : Fin 27;  x✝ : j ∈ univ
 --> ⊢ ∑ j_1 ∈ image (fun x => x j) s, rexp (-(25 / 144) * ep j j_1) ≤ rexp (25 / 144 * 2.56) / (1 - rr (↑j % 3))
 have:=lp4 (j.val%3)
 --> this : 4 ≤ ll (↑j % 3)
 have a:0≤rr (j.val%3):=exp_nonneg _
 have b:rr (j.val%3)<1:=by rw [rr,exp_lt_one_iff,neg_lt_zero];/-> ⊢ 0 < 25 / 144 * 3.2 * π / (2 * ll (↑j % 3)) -/ positivity
 refine le_trans (sum_le_sum fun n _=>?_) (sum_le_hasSum _ (by intros;positivity) ((hasSum_geometric_of_lt_one a b).mul_left (exp _)))
 --> n : ℕ;  x✝ : n ∈ image (fun x => x j) s
 --> ⊢ rexp (-(25 / 144) * ep j n) ≤ rexp (25 / 144 * 2.56) * rr (↑j % 3) ^ n
 rw [rr,←exp_nat_mul,←exp_add,exp_le_exp,ep,sub_neg_eq_add,←two_mul]
 --> ⊢ -(25 / 144) * (↑n * π / (2 * ll (↑j % 3))) ^ 2 ≤ 25 / 144 * 2.56 + ↑n * -(25 / 144 * 3.2 * π / (2 * ll (↑j % 3)))
 linear_combination 25/144*sq_nonneg (n*π/(2*ll (j.val%3))-1.6)
lemma heat {n} (u:Fin n→ Config 9→ℝ) (hu:∀a,Test (u a)) (hw:∀a x,u a x≠0→∀i,x i∈region)
 (ho:∀a b,∫x,u a x*u b x=if a=b then 1 else 0):∑a,exp (-(25/144)*∑i,∫x,gradSqOf i (u a) x)≤zz:=by
 obtain ⟨c,hc,I⟩:=fli
 --> c : ℝ;  hc : 0 < c
 --> I : ∀ (f : Config 9 → ℝ), ∫ (x : Fin 27 → ℝ), f (fl x) = c * ∫ (x : Config 9), f x
 have lt (j:Fin 27): -ll (j.val%3)<ll (j.val%3):=by linarith [lp4 (j.val%3)]
 have pe (j):=parseval_cosineMode (lt j)
 --> pe : ∀ (j : Fin 27), Parseval (volume.restrict (Set.Ico (-ll (↑j % 3)) (ll (↑j % 3)))) (cosineMode (-ll (↑j % 3)) (ll (↑j % 3)))
 have P:=Modes.parseval_pi pe
 --> P : Parseval (Measure.pi fun k => volume.restrict (Set.Ico (-ll (↑k % 3)) (ll (↑k % 3)))) fun m x => ∏ k, cosineMode (-ll (↑k % 3)) (ll (↑k % 3)) (m k) (x k)
 let e:=fun (m:Fin 27→ℕ) (x:Fin 27→ℝ)=>∏j:Fin 27,cosineMode (-ll (j.val%3)) (ll (j.val%3)) (m j) (x j)
 have t (a):Test fun x=>u a (fl x):=⟨(hu a).1.comp fl.contDiff,(hu a).2.comp_homeomorph fl.toHomeomorph⟩
 have M (a):MemLp (fun x=>u a (fl x)) 2 (Measure.pi mu):=(t a).1.continuous.memLp_of_hasCompactSupport (t a).2
 have O (a b):∫x,u a (fl x)*u b (fl x) ∂Measure.pi mu=c*if a=b then 1 else 0:=by
  rw [←ho,←I,←Measure.restrict_pi_pi]
  --> ⊢ (∫ (x : Fin 27 → ℝ) in Set.univ.pi fun i => Set.Ico (-ll (↑i % 3)) (ll (↑i % 3)), u a (fl x) * u b (fl x) ∂Measure.pi fun i => volume) = ∫ (x : Fin 27 → ℝ), u a (fl x) * u b (fl x)
  refine setIntegral_eq_integral_of_forall_compl_eq_zero fun x hx=>?_
  --> x : Fin 27 → ℝ;  hx : x ∉ Set.univ.pi fun i => Set.Ico (-ll (↑i % 3)) (ll (↑i % 3))
  --> ⊢ u a (fl x) * u b (fl x) = 0
  by_contra h
  --> h : ¬u a (fl x) * u b (fl x) = 0  ⊢ False
  refine hx fun j _=>?_
  --> j : Fin 27;  x✝ : j ∈ Set.univ  ⊢ x j ∈ (fun i => Set.Ico (-ll (↑i % 3)) (ll (↑i % 3))) j
  have:=(reg _).1 (hw a _ (left_ne_zero_of_mul h) (ix.symm j).1) (ix.symm j).2
  --> this : |(fl x (ix.symm j).1).ofLp (ix.symm j).2| < ll ↑(ix.symm j).2
  simp only [fla,Prod.mk.eta,Equiv.apply_symm_apply,abs_lt] at this
  --> this : -ll ↑(ix.symm j).2 < x j ∧ x j < ll ↑(ix.symm j).2
  exact ⟨this.1.le,this.2⟩
 let p:=fun a m=>(∫x,e m x*u a (fl x) ∂Measure.pi mu)^2
 have S (a):HasSum (p a) c:=by
  have h:∫x,u a (fl x)^2 ∂Measure.pi mu=c:=by simpa [sq] using O a a
  rw [←h];/-> ⊢ HasSum (p a) (∫ (x : Fin 27 → ℝ), u a (fl x) ^ 2 ∂Measure.pi mu) -/ exact P.hasSum _ (M a)
 have B (m):∑a,p a m≤c:=by
  have b:=QM.bessel univ (fun a _=>(M a).const_mul (√c)⁻¹) (by
   --> ⊢ ∀ i ∈ univ, ∀ j ∈ univ, ∫ (x : Fin 27 → ℝ), (√c)⁻¹ * u i (fl x) * ((√c)⁻¹ * u j (fl x)) ∂Measure.pi mu = if i = j then 1 else 0
   intro a _ b _
   --> a : Fin n;  a✝¹ : a ∈ univ;  b : Fin n;  a✝ : b ∈ univ
   --> ⊢ ∫ (x : Fin 27 → ℝ), (√c)⁻¹ * u a (fl x) * ((√c)⁻¹ * u b (fl x)) ∂Measure.pi mu = if a = b then 1 else 0
   simp only [mul_mul_mul_comm (√c)⁻¹ _ (√c)⁻¹,integral_const_mul,O]
   --> ⊢ (√c)⁻¹ * (√c)⁻¹ * (c * if a = b then 1 else 0) = if a = b then 1 else 0
   rw [←mul_inv,mul_self_sqrt hc.le,inv_mul_cancel_left₀ hc.ne']) (f:=e m) (P.memLp m)
  --> b : ∑ i, (∫ (x : Fin 27 → ℝ), (√c)⁻¹ * u i (fl x) * e m x ∂Measure.pi mu) ^ 2 ≤ ∫ (x : Fin 27 → ℝ), e m x ^ 2 ∂Measure.pi mu
  have h:∫x,e m x^2 ∂Measure.pi mu=1:=by
   simp only [e,←prod_pow]
   --> ⊢ ∫ (x : Fin 27 → ℝ), ∏ x_1, cosineMode (-ll (↑x_1 % 3)) (ll (↑x_1 % 3)) (m x_1) (x x_1) ^ 2 ∂Measure.pi mu = 1
   rw [integral_fintype_prod_eq_prod (fun (j:Fin 27) x=>cosineMode (-ll (j.val%3)) (ll (j.val%3)) (m j) x^2)]
   --> ⊢ ∏ i, ∫ (x : ℝ), cosineMode (-ll (↑i % 3)) (ll (↑i % 3)) (m i) x ^ 2 ∂mu i = 1
   exact prod_eq_one fun j _=>by simpa only [sq,if_true] using integral_cosineMode_mul (lt j) (m j) (m j)
  simp only [h,mul_assoc,integral_const_mul,mul_pow,inv_pow,sq_sqrt hc.le,←mul_sum,inv_mul_le_iff₀ hc,mul_one] at b
  --> b : ∑ i, (∫ (a : Fin 27 → ℝ), u i (fl a) * e m a ∂Measure.pi mu) ^ 2 ≤ c
  simpa only [p,mul_comm] using b
 have K (a) (s:Finset (Fin 27→ℕ)):∑m∈s,(∑j,ep j (m j))*p a m≤c*∑i,∫x,gradSqOf i (u a) x:=by
  have ha:=hu a
  --> ha : Test (u a)
  simp only [sum_mul];rw [sum_comm,←ix.sum_comp,Fintype.sum_prod_type,mul_sum]
  --> ⊢ ∑ x, ∑ y, ∑ x_1 ∈ s, ep (ix (x, y)) (x_1 (ix (x, y))) * p a x_1 ≤ ∑ i, c * …
  refine sum_le_sum fun i _=>?_
  --> i : Fin 9;  x✝ : i ∈ univ
  --> ⊢ ∑ y, ∑ x ∈ s, ep (ix (i, y)) (x (ix (i, y))) * p a x ≤ c * ∫ (x : Config 9), gradSqOf i (u a) x
  unfold gradSqOf
  --> ⊢ ∑ y, ∑ x ∈ s, ep (ix (i, y)) (x (ix (i, y))) * p a x ≤ c * ∫ (x : Config 9), ∑ k, pd (unitOf i k) (u a) x ^ 2
  rw [integral_finsetSum _ (by intros;fun_prop),mul_sum]
  --> ⊢ … ≤ ∑ i_1, c * ∫ (a_1 : Config 9), pd (unitOf i i_1) (u a) a_1 ^ 2
  refine sum_le_sum fun k _=>?_
  --> k : Fin 3;  x✝ : k ∈ univ
  --> ⊢ ∑ x ∈ s, ep (ix (i, k)) (x (ix (i, k))) * p a x ≤ c * ∫ (a_1 : Config 9), pd (unitOf i k) (u a) a_1 ^ 2
  have d:Test fun x=>pd (unitOf i k) (u a) x^2:=by simp only [sq];/-> ⊢ Test fun x => pd (unitOf i k) (u a) x * pd (unitOf i k) (u a) x -/ fun_prop
  have q:Integrable fun x=>pd (unitOf i k) (u a) (fl x)^2:=(d.1.continuous.comp fl.continuous).integrable_of_hasCompactSupport (d.2.comp_homeomorph fl.toHomeomorph)
  have le:Measure.pi mu≤volume:=by rw [←Measure.restrict_pi_pi];/-> ⊢ (Measure.pi fun i => volume).restrict (Set.univ.pi fun i => Set.Ico (-ll (↑i % 3)) (ll (↑i % 3))) ≤ volume -/ exact Measure.restrict_le_self
  rw [←I]
  --> ⊢ ∑ x ∈ s, ep (ix (i, k)) (x (ix (i, k))) * p a x ≤ ∫ (x : Fin 27 → ℝ), pd (unitOf i k) (u a) (fl x) ^ 2
  refine le_trans (Modes.energy_pi pe (M a) (q.mono_measure le) (ε:=ep (ix (i,k))) (fun _=>sq_nonneg _) (ix (i,k)) (fun x r=>?_) s) (integral_mono_measure le (.of_forall fun _=>sq_nonneg _) q)
  --> x : Fin (26 + 1) → ℝ;  r : Finset ℕ
  --> ⊢ ∑ m ∈ r, ep (ix (i, k)) m * (∫ (t : ℝ) in Set.Ico (-ll (↑(ix (i, k)) % 3)) (ll (↑(ix (i, k)) % 3)), cosineMode (-ll (↑(ix (i, k)) % 3)) (ll (↑(ix (i, k)) % 3)) m t * u a (fl (Function.update x (ix (i, k)) t)) ∂volume) ^ 2 ≤ ∫ (t : ℝ) in Set.Ico (-ll (↑(ix (i, k)) % 3)) (ll (↑(ix (i, k)) % 3)), pd (unitOf i k) (u a) (fl (Function.update x (ix (i, k)) t)) ^ 2 ∂volume
  have v:fl (Pi.single (ix (i,k)) 1)=unitOf i k:=by
   ext j l;/-> j : Fin 9;  l : Fin 3  ⊢ (fl (Pi.single (ix (i, k)) 1) j).ofLp l = (unitOf i k j).ofLp l -/ by_cases h:j=i<;>simp [fla,unitOf,QM.unit,Pi.single_apply,h]
  have D (z):deriv (fun z=>u a (fl (Function.update x (ix (i,k)) z))) z=pd (unitOf i k) (u a) (fl (Function.update x (ix (i,k)) z)):=by
   rw [←v]
   --> ⊢ … = pd (fl (Pi.single (ix (i, k)) 1)) (u a) …
   exact ((ha.1.differentiable (by simp) _).hasFDerivAt.comp_hasDerivAt z (fl.hasFDerivAt.comp_hasDerivAt z (hasDerivAt_update x _ z))).deriv
  simp only [←D]
  --> ⊢ … ≤ ∫ (t : ℝ) in …, deriv (fun z => u a (fl (Function.update x (ix (i, k)) z))) t ^ 2 ∂volume
  exact (expands_cosine_interval (lt _) (((t a).1.comp (contDiff_update _ x (ix (i,k)))).of_le (by simp))).energy r
 have p0 (a m):0≤p a m:=sq_nonneg _
 clear_value p
 obtain ⟨Q,hQ⟩:∃Q:Fin n→ℝ,∀a,(∑i,∫x,gradSqOf i (u a) x)=Q a:=⟨_,fun _=>rfl⟩
 simp only [hQ] at K ⊢
 --> K : ∀ (a : Fin n) (s : Finset (Fin 27 → ℕ)), ∑ m ∈ s, (∑ j, ep j (m j)) * p a m ≤ c * Q a
 --> ⊢ ∑ x, rexp (-(25 / 144) * Q x) ≤ zz
 have lim:=tendsto_finset_sum univ fun a _=>((Filter.Tendsto.const_mul (1+25/144*Q a) (S a)).sub_const (25/144*(c*Q a))).const_mul (exp (-(25/144)*Q a))
 --> lim : Filter.Tendsto (fun b => ∑ c_1, rexp (-(25 / 144) * Q c_1) * ((1 + 25 / 144 * Q c_1) * ∑ b ∈ b, p c_1 b - 25 / 144 * (c * Q c_1))) (SummationFilter.unconditional (Fin 27 → ℕ)).filter (nhds (∑ c_1, rexp (-(25 / 144) * Q c_1) * ((1 + 25 / 144 * Q c_1) * c - 25 / 144 * (c * Q c_1))))
 apply le_of_mul_le_mul_right _ hc
 --> ⊢ (∑ x, rexp (-(25 / 144) * Q x)) * c ≤ zz * c
 refine le_trans (le_of_eq ?_) (le_of_tendsto' lim fun s=>?_)
 --> ⊢ (∑ x, rexp (-(25 / 144) * Q x)) * c = ∑ c_1, rexp (-(25 / 144) * Q c_1) * ((1 + 25 / 144 * Q c_1) * c - 25 / 144 * (c * Q c_1))
 · rw [sum_mul];/-> ⊢ ∑ i, rexp (-(25 / 144) * Q i) * c = … -/ exact sum_congr rfl fun _ _=>by ring
 --> s : Finset (Fin 27 → ℕ)
 --> ⊢ ∑ c_1, rexp (-(25 / 144) * Q c_1) * ((1 + 25 / 144 * Q c_1) * ∑ b ∈ s, p c_1 b - 25 / 144 * (c * Q c_1)) ≤ zz * c
 calc _≤∑a,∑m∈s,exp (-(25/144)*∑j,ep j (m j))*p a m:=by
       refine sum_le_sum fun a _=>?_
       --> a : Fin n;  x✝ : a ∈ univ
       --> ⊢ rexp (-(25 / 144) * Q a) * ((1 + 25 / 144 * Q a) * ∑ b ∈ s, p a b - 25 / 144 * (c * Q a)) ≤ …
       grw [←K a s]
       --> ⊢ rexp (-(25 / 144) * Q a) * (… - 25 / 144 * ∑ m ∈ s, (∑ j, ep j (m j)) * p a m) ≤ …
       rw [mul_sum,mul_sum,←sum_sub_distrib,mul_sum]
       --> ⊢ ∑ i ∈ s, rexp (-(25 / 144) * Q a) * ((1 + 25 / 144 * Q a) * p a i - 25 / 144 * ((∑ j, ep j (i j)) * p a i)) ≤ …
       refine sum_le_sum fun m _=>?_
       --> m : Fin 27 → ℕ;  x✝ : m ∈ s
       --> ⊢ rexp (-(25 / 144) * Q a) * ((1 + 25 / 144 * Q a) * p a m - 25 / 144 * ((∑ j, ep j (m j)) * p a m)) ≤ …
       generalize (∑j,ep j (m j))=z
       --> z : ℝ
       --> ⊢ rexp (-(25 / 144) * Q a) * ((1 + 25 / 144 * Q a) * p a m - 25 / 144 * (z * p a m)) ≤ rexp (-(25 / 144) * z) * p a m
       have:=mul_le_mul_of_nonneg_right (add_one_le_exp (-(25/144)*z- -(25/144)*Q a)) (exp_nonneg (-(25/144)*Q a))
       --> this : (-(25 / 144) * z - -(25 / 144) * Q a + 1) * rexp (-(25 / 144) * Q a) ≤ rexp (-(25 / 144) * z - -(25 / 144) * Q a) * rexp (-(25 / 144) * Q a)
       rw [←exp_add,sub_add_cancel] at this
       --> this : (-(25 / 144) * z - -(25 / 144) * Q a + 1) * rexp (-(25 / 144) * Q a) ≤ rexp (-(25 / 144) * z)
       linarith [mul_le_mul_of_nonneg_right this (p0 a m)]
  _≤_:=by
       rw [sum_comm];grw [←geo s];rw [sum_mul]
       --> ⊢ ∑ y ∈ s, ∑ x, rexp (-(25 / 144) * ∑ j, ep j (y j)) * p x y ≤ ∑ i ∈ s, rexp (-(25 / 144) * ∑ j, ep j (i j)) * c
       refine sum_le_sum fun m _=>?_
       --> m : Fin 27 → ℕ;  x✝ : m ∈ s
       --> ⊢ ∑ x, rexp (-(25 / 144) * ∑ j, ep j (m j)) * p x m ≤ rexp (-(25 / 144) * ∑ j, ep j (m j)) * c
       rw [←mul_sum];/-> ⊢ rexp (-(25 / 144) * ∑ j, ep j (m j)) * ∑ i, p i m ≤ rexp (-(25 / 144) * ∑ j, ep j (m j)) * c -/ grw [B m]
end
end

-- Module U
def U.Facts : Prop :=
  (∀ «p» : ℕ, «p» < (31 : ℕ) → ((0 : ℝ) < (Numerics.«al» «p»))) ∧
  (∀ «i» : ℕ, «i» < (5 : ℕ) → ((0 : ℝ) < (Numerics.«gw» «i» «i»))) ∧
  ((7 : ℝ) ≤ (Numerics.«nr»)) ∧
  ((((Numerics.«en») + ((300 : ℝ) * Numerics.«tl»))) < (-(29.3777 : ℝ))) ∧
  True
section
open QM Finset Real Numerics
noncomputable section
lemma nuc:nuclei=nucleiOf 4 nz nx:=rfl
lemma nre:nuclearRepulsion nuclei=nr:=by rw [nuc,nuclearRepulsion_nucleiOf];rfl
lemma hermiteCoulomb_z (p:ℝ) (x:Space):hermiteCoulomb 0 p ![0,0,0] x=boys 0 (p*‖x‖^2):=by
 simp [hermiteCoulomb_zero,EuclideanSpace.norm_sq_eq,Fin.sum_univ_three]
def bs (p:ℕ):=gto (al p) (.toLp 2 fun k=>ce p k) (fun _=>0)
def pen (y:Space):ℝ:=∑k:Fin 3,(1/(0.9*ll k))^16*y k^16
@[fun_prop] lemma penw:Weight pen:=by unfold pen;fun_prop
lemma tri (ha:∀p<31,0<al p) (hg:∀i<5,0<gw i i):∃u:Config 9→ℝ,(Trial u∧Pauli 5 u∧∫x,u x^2=1)∧(molecule 9 5 nuclei).energy u=en∧∫x,(∑i,pen (x i))*u x^2=tl:=by
 have hb (p) (h:p<31):Trial (bs p):=by have:=ha p h;unfold bs;/-> this : 0 < al p  ⊢ Trial (gto (al p) (WithLp.toLp 2 fun k => ce p ↑k) fun x => 0) -/ fun_prop (disch:=assumption)
 have ps {p q} (h:p∈range 31) (k:q∈range 31):=add_pos (ha p (mem_range.1 h)) (ha q (mem_range.1 k))
 --> ps : ∀ {p q : ℕ}, p ∈ range 31 → q ∈ range 31 → 0 < al p + al q
 have o:Orbitals 5 (combine 31 bs gu):=orbitals_of_gramSchmidt hb ov co gw
  (by intro p h q k;rw [ov,prod_range];/-> p : ℕ;  h : p < 31;  q : ℕ;  k : q < 31  ⊢ ∫ (y : Space), bs p y * bs q y = ∏ i, qm_overlap (al p) (ce p ↑i) 0 (al q) (ce q ↑i) 0 -/ exact gto_overlap (add_pos (ha p h) (ha q k)))
  (by intro j _ i _;rw [gw];try simp only [←sum_attach (range i)])
  (by intro i p;rw [gu];try simp only [←sum_attach (range i)]) hg
 have o4:Orbitals 4 (combine 31 bs gu):=⟨fun i h=>o.1 i (by omega),fun i h j k=>o.2 i (by omega) j (by omega)⟩
 refine ⟨_,occupy_spec (N:=9) o o4 rfl,?_,?_⟩
 --> ⊢ (molecule 9 5 nuclei).energy (occupy 9 5 (combine 31 bs gu) (combine 31 bs gu)) = en
 · rw [←form_self,(elements_molecule 9 5 nuclei).density hb (P:=da) (Q:=db) o o4 rfl (fun _ _=>rfl) (fun _ _=>rfl),nre,en]
   refine congrArg₂ _ (congrArg _ ?_) (congrArg (·/(2:ℝ)) ?_)
   --> ⊢ ∑ p ∈ range 31, ∑ q ∈ range 31, (da p q + db p q) * form₁ (fun y => -(List.map (fun n => n.1 / ‖y - n.2‖) nuclei).sum) (bs p) (bs q) = ∑ p ∈ range 31, ∑ q ∈ range 31, (da p q + db p q) * (ki p q / 2 - ∑ a ∈ range 4, nz a * att p q a)
   · refine sum_congr rfl fun p h=>sum_congr rfl fun q k=>congrArg _ ?_
     --> p : ℕ;  h : p ∈ range 31;  q : ℕ;  k : q ∈ range 31
     --> ⊢ … = ki p q / 2 - ∑ a ∈ range 4, nz a * att p q a
     have h1:=hb p (mem_range.1 h)
     --> h1 : Trial (bs p)
     have h2:=hb q (mem_range.1 k)
     --> h2 : Trial (bs q)
     have A (a):∫x,nz a/‖x-!₂[nx a 0,nx a 1,nx a 2]‖*(bs p x*bs q x)=nz a*att p q a:=by
      simp only [div_eq_mul_one_div (nz a),mul_assoc,integral_const_mul,bs,gto_coulomb (ps h k)]
      --> ⊢ nz a * (2 * π / (al p + al q) * hermiteSum (al p) (WithLp.toLp 2 fun k => ce p ↑k) (fun x => 0) (al q) (WithLp.toLp 2 fun k => ce q ↑k) (fun x => 0) fun t => hermiteCoulomb 0 (al p + al q) t (productCentre (al p) (WithLp.toLp 2 fun k => ce p ↑k) (al q) (WithLp.toLp 2 fun k => ce q ↑k) - !₂[nx a 0, nx a 1, nx a 2])) = nz a * att p q a
      simp [att,kk,pc,hermiteSum,hermiteCoulomb_z,productCentre,EuclideanSpace.norm_sq_eq,Fin.sum_univ_three,sum_range_succ,mul_assoc]
     simp only [form₁,nuc,sum_nucleiOf,neg_mul,sum_mul,←sub_eq_add_neg]
     --> ⊢ ∫ (x : Space), ∑ k, pd (unit k) (bs p) x * pd (unit k) (bs q) x / 2 - ∑ i ∈ range 4, nz i / ‖x - !₂[nx i 0, nx i 1, nx i 2]‖ * (bs p x * bs q x) = …
     simp (disch:=fun_prop) only [integral_sub,integral_finsetSum,integral_div,A]
     --> ⊢ ∑ x, (∫ (a : Space), pd (unit x) (bs p) a * pd (unit x) (bs q) a) / 2 - ∑ x ∈ range 4, nz x * att p q x = ki p q / 2 - ∑ x ∈ range 4, nz x * att p q x
     simp only [bs,gto_slopes (ps h k),ki,sum_range,prod_range,sum_div,Fin.val_inj]
   --> ⊢ ∑ p ∈ range 31, ∑ q ∈ range 31, ∑ r ∈ range 31, ∑ s ∈ range 31, ((da p q + db p q) * (da r s + db r s) - da p s * da q r - db p s * db q r) * ∫ (y : Space) (z : Space), (bs p * bs q) y * (bs r * bs s) z / ‖y - z‖ = ∑ p ∈ range 31, ∑ q ∈ range 31, ∑ r ∈ range 31, ∑ s ∈ range 31, ((da p q + db p q) * (da r s + db r s) - da p s * da q r - db p s * db q r) * er p q r s
   · refine sum_congr rfl fun p h=>sum_congr rfl fun q k=>sum_congr rfl fun r l=>sum_congr rfl fun s m=>congrArg _ ?_
     --> p : ℕ;  h : p ∈ range 31;  q : ℕ;  k : q ∈ range 31;  r : ℕ;  l : r ∈ range 31;  s : ℕ
     --> m : s ∈ range 31
     --> ⊢ ∫ (y : Space) (z : Space), (bs p * bs q) y * (bs r * bs s) z / ‖y - z‖ = er p q r s
     simp only [Pi.mul_apply,bs,gto_repulsion (ps h k) (ps l m)]
     simp [er,kk,pc,hermiteSum,hermiteCoulomb_z,productCentre,EuclideanSpace.norm_sq_eq,Fin.sum_univ_three,sum_range_succ,mul_assoc]
 --> ⊢ ∫ (x : Config 9), (∑ i, pen (x i)) * occupy 9 5 (combine 31 bs gu) (combine 31 bs gu) x ^ 2 = tl
 · have t:TwoBody (fun x:Config 9=>∑i,pen (x i)) 0 pen (fun _ _=>0):={eq:=by simp,symm:=by simp}
   --> t : TwoBody (fun x => ∑ i, pen (x i)) 0 pen fun x x_1 => 0
   simp only [sq]
   --> ⊢ ∫ (x : Config 9), (∑ i, pen (x i)) * (… * occupy 9 5 (combine 31 bs gu) (combine 31 bs gu) x) = tl
   rw [(elements_mean t).density hb (P:=da) (Q:=db) o o4 rfl (fun _ _=>rfl) (fun _ _=>rfl)]
   --> ⊢ (0 + ∑ p ∈ range 31, ∑ q ∈ range 31, (da p q + db p q) * ∫ (y : Space), pen y * (bs p y * bs q y)) + (∑ p ∈ range 31, ∑ q ∈ range 31, ∑ r ∈ range 31, ∑ s ∈ range 31, ((da p q + db p q) * (da r s + db r s) - da p s * da q r - db p s * db q r) * ∫ (y : Space) (z : Space), (bs p * bs q) y * (bs r * bs s) z * 0) / 2 = tl
   simp only [mul_zero,integral_zero,sum_const_zero,zero_div,add_zero,zero_add,tl]
   --> ⊢ … = ∑ p ∈ range 31, ∑ q ∈ range 31, (da p q + db p q) * mo p q
   refine sum_congr rfl fun p h=>sum_congr rfl fun q k=>congrArg _ ?_
   --> p : ℕ;  h : p ∈ range 31;  q : ℕ;  k : q ∈ range 31
   --> ⊢ ∫ (y : Space), pen y * (bs p y * bs q y) = mo p q
   have h1:=hb p (mem_range.1 h)
   --> h1 : Trial (bs p)
   have h2:=hb q (mem_range.1 k)
   --> h2 : Trial (bs q)
   simp only [pen,sum_mul,mul_assoc]
   --> ⊢ ∫ (y : Space), ∑ x, (1 / (0.9 * ll ↑x)) ^ 16 * (y.ofLp x ^ 16 * (bs p y * bs q y)) = mo p q
   rw [integral_finsetSum _ (by intros;fun_prop),mo,sum_range]
   --> ⊢ ∑ i, ∫ (a : Space), (1 / (0.9 * ll ↑i)) ^ 16 * (a.ofLp i ^ 16 * (bs p a * bs q a)) = ∑ i, (1 / (0.9 * ll ↑i)) ^ 16 * ∏ j ∈ range 3, qm_triple (al p) (ce p j) 0 (al q) (ce q j) 0 0 0 (if j = ↑i then 16 else 0)
   refine sum_congr rfl fun j _=>?_
   --> j : Fin 3;  x✝ : j ∈ univ
   --> ⊢ ∫ (a : Space), (1 / (0.9 * ll ↑j)) ^ 16 * (a.ofLp j ^ 16 * (bs p a * bs q a)) = (1 / (0.9 * ll ↑j)) ^ 16 * ∏ j_1 ∈ range 3, qm_triple (al p) (ce p j_1) 0 (al q) (ce q j_1) 0 0 0 (if j_1 = ↑j then 16 else 0)
   rw [integral_const_mul,prod_range];congr 1
   --> ⊢ ∫ (a : Space), a.ofLp j ^ 16 * (bs p a * bs q a) = ∏ i, qm_triple (al p) (ce p ↑i) 0 (al q) (ce q ↑i) 0 0 0 (if ↑i = ↑j then 16 else 0)
   have e (x:Space):x j^16=gto 0 0 (fun l=>if l=j then 16 else 0) x:=by simp [gto]
   simp only [e,bs];rw [gto_triple (by simpa using ps h k)];/-> ⊢ ∏ k, qm_triple (al p) ((WithLp.toLp 2 fun k => ce p ↑k).ofLp k) 0 (al q) ((WithLp.toLp 2 fun k => ce q ↑k).ofLp k) 0 0 (WithLp.ofLp 0 k) (if k = j then 16 else 0) = … -/ simp [Fin.val_inj]
end
end

-- Module Main
theorem Facts.T (h : _root_.Facts) : T.Facts :=
  ⟨h.1, trivial⟩
theorem Facts.U (h : _root_.Facts) : U.Facts :=
  ⟨h.2.1, h.2.2.1, h.2.2.2.1, h.2.2.2.2.1, trivial⟩
section
open QM Finset Real Numerics
noncomputable section
def gg (x:Config 9):ℝ:=‖fun j:Fin 9×Fin 3=>x j.1 j.2/ll j.2‖
lemma lp0 (k):0<ll k:=by linarith [lp4 k]
lemma ggl:LipschitzWith 3.6 fun x=>5*π*(gg x-0.9):=by
 refine .of_dist_le_mul fun x y=>?_
 --> x y : Config 9  ⊢ dist (5 * π * (gg x - 0.9)) (5 * π * (gg y - 0.9)) ≤ ↑3.6 * dist x y
 have:|gg x-gg y|≤dist x y/(22/5):=by
  refine (abs_norm_sub_norm_le _ _).trans ((pi_norm_le_iff_of_nonneg (by positivity)).2 fun j=>?_)
  --> j : Fin 9 × Fin 3
  --> ⊢ ‖((fun j => (x j.1).ofLp j.2 / ll ↑j.2) - fun j => (y j.1).ofLp j.2 / ll ↑j.2) j‖ ≤ dist x y / (22 / 5)
  rw [Pi.sub_apply,←sub_div,norm_div,norm_of_nonneg (lp0 _).le,dist_eq_norm]
  --> ⊢ ‖(x j.1).ofLp j.2 - (y j.1).ofLp j.2‖ / ll ↑j.2 ≤ ‖x - y‖ / (22 / 5)
  exact div_le_div₀ (norm_nonneg _) ((PiLp.norm_apply_le ((x-y) j.1) j.2).trans (norm_le_pi_norm _ _)) (by norm_num) (by unfold ll;/-> ⊢ 22 / 5 ≤ if ↑j.2 = 0 then 4.4 else if ↑j.2 = 1 then 6.9 else 5.9 -/ split_ifs<;>norm_num)
 rw [Real.dist_eq,←mul_sub,sub_sub_sub_cancel_right,abs_mul,abs_of_pos (by positivity)]
 --> ⊢ 5 * π * |gg x - gg y| ≤ ↑3.6 * dist x y
 push_cast;/-> ⊢ 5 * π * |gg x - gg y| ≤ 3.6 * dist x y -/ nlinarith [pi_lt_d2,abs_nonneg (gg x-gg y)]
def an (x:Config 9):=min (max (5*π*(gg x-0.9)) 0) (π/2)
lemma anl:LipschitzWith 3.6 an:=(ggl.max_const _).min_const _
lemma an0 {x} (h:gg x<0.9):an x=0:=by
 rw [an,max_eq_right (by nlinarith [pi_pos]),min_eq_left (by positivity)]
lemma loc (x) (d:DifferentiableAt ℝ an x):kinetic (fun _=>1) (fun x=>cos (an x)) x+kinetic (fun _=>1) (fun x=>sin (an x)) x+100*sin (an x)^2≤300*∑i,pen (x i):=by
 simp only [kinetic_eq,gradSqOf,pd_comp (hasDerivAt_cos _) d,pd_comp (hasDerivAt_sin _) d,←sum_add_distrib,←add_div,mul_pow,neg_sq,←add_mul,sin_sq_add_cos_sq,one_mul]
 --> ⊢ ∑ x_1, (∑ x_2, pd (unitOf x_1 x_2) an x ^ 2) / (2 * 1) + 100 * sin (an x) ^ 2 ≤ 300 * ∑ i, pen (x i)
 have p0 (y):0≤pen y:=by unfold pen;/-> ⊢ 0 ≤ ∑ k, (1 / (0.9 * ll ↑k)) ^ 16 * y.ofLp k ^ 16 -/ positivity
 by_cases h:gg x<0.9
 --> h : gg x < 0.9
 · have e:an=ᶠ[nhds x]fun _=>0:=((show Continuous gg by unfold gg;fun_prop).continuousAt.eventually_lt continuousAt_const h).mono fun _=>an0
   --> e : an =ᶠ[nhds x] fun x => 0
   simp [pd,e.fderiv_eq,an0 h];/-> ⊢ 0 ≤ ∑ i, pen (x i) -/ exact sum_nonneg fun _ _=>p0 _
 --> h : ¬gg x < 0.9
 have P:1≤∑i,pen (x i):=by
  rw [gg,pi_norm_lt_iff (by norm_num)] at h;push Not at h
  --> h : ∃ i, 0.9 ≤ ‖(x i.1).ofLp i.2 / ll ↑i.2‖
  obtain ⟨⟨i,k⟩,h⟩:=h
  --> i : Fin 9;  k : Fin 3;  h : 0.9 ≤ ‖(x (i, k).1).ofLp (i, k).2 / ll ↑(i, k).2‖
  refine le_trans ?_ (single_le_sum (fun i _=>p0 (x i)) (mem_univ i))
  --> ⊢ 1 ≤ pen (x i)
  unfold pen
  --> ⊢ 1 ≤ ∑ k, (1 / (0.9 * ll ↑k)) ^ 16 * (x i).ofLp k ^ 16
  refine le_trans ?_ (single_le_sum (by intros;positivity) (mem_univ k))
  --> ⊢ 1 ≤ (1 / (0.9 * ll ↑k)) ^ 16 * (x i).ofLp k ^ 16
  have:=pow_le_pow_left₀ (by norm_num) h 16
  --> this : 0.9 ^ 16 ≤ ‖(x (i, k).1).ofLp (i, k).2 / ll ↑(i, k).2‖ ^ 16
  rw [norm_eq_abs,Even.pow_abs (by decide)] at this
  --> this : 0.9 ^ 16 ≤ ((x (i, k).1).ofLp (i, k).2 / ll ↑(i, k).2) ^ 16
  linear_combination (10/9)^16*this
 have b (i k):pd (unitOf i k) an x^2≤13:=by
  have:=(fderiv ℝ an x).le_of_opNorm_le (norm_fderiv_le_of_lipschitz ℝ anl) (unitOf i k)
  --> this : ‖(fderiv ℝ an x) (unitOf i k)‖ ≤ ↑3.6 * ‖unitOf i k‖
  have n:‖unitOf i k‖=1:=by simp [unitOf,Pi.norm_single,QM.unit]
  rw [n,norm_eq_abs,abs_le] at this;push_cast at this;unfold pd;/-> this : -(3.6 * 1) ≤ (fderiv ℝ an x) (unitOf i k) ∧ (fderiv ℝ an x) (unitOf i k) ≤ 3.6 * 1  ⊢ (fderiv ℝ an x) (unitOf i k) ^ 2 ≤ 13 -/ nlinarith [this.1,this.2]
 have:∑i,(∑k,pd (unitOf i k) an x^2)/(2*1)≤∑i:Fin 9,(∑k:Fin 3,(13:ℝ))/(2*1):=by gcongr;/-> i : Fin 9;  a✝¹ : i ∈ univ;  k : Fin 3;  a✝ : k ∈ univ  ⊢ pd (unitOf i k) an x ^ 2 ≤ 13 -/ apply b
 norm_num at this ⊢;/-> this : ∑ x_1, (∑ k, pd (unitOf x_1 k) an x ^ 2) / 2 ≤ 351 / 2  ⊢ ∑ x_1, (∑ x_2, pd (unitOf x_1 x_2) an x ^ 2) / 2 + 100 * sin (an x) ^ 2 ≤ 300 * ∑ i, pen (x i) -/ linarith [sin_sq_le_one (an x)]
def UB:ℝ:= -29.3777
abbrev sy (up):=(molecule 9 up nuclei).confine region
lemma upp (h:U.Facts):∃u,(sy 5).IsState u∧(sy 5).energy u<UB:=by
 obtain ⟨h1,h2,h3,h4,-⟩:=h
 --> h1 : ∀ p < 31, 0 < al p;  h2 : ∀ i < 5, 0 < gw i i;  h3 : 7 ≤ nr;  h4 : en + 300 * tl < -29.3777
 obtain ⟨u,⟨hu,hp,hn⟩,he,ht⟩:=tri (by simpa using h1) (by simpa using h2)
 --> u : Config 9 → ℝ;  hu : Trial u;  hp : Pauli 5 u;  hn : ∫ (x : Config 9), u x ^ 2 = 1
 --> he : (molecule 9 5 nuclei).energy u = en;  ht : ∫ (x : Config 9), (∑ i, pen (x i)) * u x ^ 2 = tl
 have ta:Tempered an:=.of_lipschitz anl
 have tc:=ta.cos
 --> tc : Tempered fun x => cos (an x)
 have ts:=ta.sin
 --> ts : Tempered fun x => sin (an x)
 have R:=regular_molecule 9 5 nuclei
 --> R : Regular (molecule 9 5 nuclei)
 have pa (f:ℝ→ℝ):Pauli 5 fun x=>f (an x)*u x:=by
  intro i j a b x
  --> i j : Fin 9;  a : i ≠ j;  b : ↑i < 5 ↔ ↑j < 5;  x : Fin 9 → Space
  --> ⊢ (fun x => f (an x) * u x) (x ∘ ⇑(Equiv.swap i j)) = -(fun x => f (an x) * u x) x
  have l (x:Config 9):gg (x∘Equiv.swap i j)≤gg x:=(pi_norm_le_iff_of_nonneg (norm_nonneg _)).2 fun p=>norm_le_pi_norm (fun j:Fin 9×Fin 3=>x j.1 j.2/ll j.2) (Equiv.swap i j p.1,p.2)
  have:=le_antisymm (l x) (by simpa [Function.comp_def] using l (x∘Equiv.swap i j))
  --> this : gg (x ∘ ⇑(Equiv.swap i j)) = gg x
  simp only [an,this,hp i j a b x,mul_neg]
 have ad:Admits (sy 5).Allowed _:=admits_confined (region:=region) (hu.tempered_mul tc) (pa cos) (by
  --> ⊢ ∀ (x : Config 9), cos (an x) * u x ≠ 0 → ∀ (i : Fin 9), x i ∈ region
  intro x h i;rw [reg];intro k;by_contra! z
  --> x : Config 9;  h : cos (an x) * u x ≠ 0;  i : Fin 9;  k : Fin 3;  z : ll ↑k ≤ |(x i).ofLp k|  ⊢ False
  have:1≤gg x:=le_trans (by simpa [abs_of_pos (lp0 _),one_le_div (lp0 _)] using z) (norm_le_pi_norm _ (i,k))
  apply h;rw [an,min_eq_right (le_max_of_le_left (by nlinarith [pi_pos]))];/-> ⊢ cos (π / 2) * u x = 0 -/ simp)
 --> ad : Admits (sy 5).Allowed fun x => cos (an x) * u x
 have lo:AtLeast (molecule 9 5 nuclei) (-103.9):=fun f a b=>by
  --> f : (Fin 9 → Space) → ℝ;  a : Test f;  b : (molecule 9 5 nuclei).Allowed f
  --> ⊢ -103.9 * ∫ (x : Fin 9 → Space), f x ^ 2 ≤ (molecule 9 5 nuclei).energy f
  have:0≤∑i,∫x,gradSqOf i f x:=by unfold gradSqOf;/-> ⊢ 0 ≤ ∑ i, ∫ (x : Config 9), ∑ k, pd (unitOf i k) f x ^ 2 -/ positivity
  linarith [many (nre ▸ h3) (by norm_num:5≤9) a b]
 have B:=lo.admits R.1 ((smoothable_pauli 5).admits (hu.tempered_mul ts) (pa sin))
 --> B : -103.9 * ∫ (x : Config 9), (sin (an x) * u x) ^ 2 ≤ (molecule 9 5 nuclei).energy fun x => sin (an x) * u x
 by_contra! H
 --> H : ∀ (u : (Fin 9 → Space) → ℝ), (sy 5).IsState u → UB ≤ (sy 5).energy u  ⊢ False
 have hi:AtLeast (sy 5) UB:=fun f a b=>by
  --> f : (Fin 9 → Space) → ℝ;  a : Test f;  b : (sy 5).Allowed f
  --> ⊢ UB * ∫ (x : Fin 9 → Space), f x ^ 2 ≤ (sy 5).energy f
  rcases (show 0≤∫x,f x^2 by positivity).eq_or_lt with z|z
  --> z : 0 = ∫ (x : Fin 9 → Space), f x ^ 2
  · have:=lo f a b.1;rw [←z,mul_zero] at *;/-> z : 0 = 0;  this : 0 ≤ (molecule 9 5 nuclei).energy f  ⊢ 0 ≤ (sy 5).energy f -/ exact this
  --> z : 0 < ∫ (x : Fin 9 → Space), f x ^ 2
  obtain ⟨c,hc⟩:∃c:ℝ,c^2=(∫x,f x^2)⁻¹:=⟨_,sq_sqrt (by positivity)⟩
  have:=H (fun x=>c*f x) ⟨contDiff_const.mul a.1,a.2.mul_left,⟨fun i j p q x=>by simp [b.1 i j p q x],fun x h=>b.2 x (right_ne_zero_of_mul h)⟩,by simp [mul_pow,integral_const_mul,hc,z.ne']⟩
  --> this : UB ≤ (sy 5).energy fun x => c * f x
  have e:=form_sum_sum (S:=sy 5) R.1 {()} {()} (fun _=>c) (fun _=>c) (fun _ _=>a.trial) (fun _ _=>a.trial)
  --> e : (form (sy 5) (fun x => ∑ i ∈ {()}, c * f x) fun x => ∑ j ∈ {()}, c * f x) = ∑ i ∈ {()}, ∑ j ∈ {()}, c * form (sy 5) f f * c
  simp only [sum_singleton,form_self] at e
  --> e : ((sy 5).energy fun x => c * f x) = c * (sy 5).energy f * c
  rw [e,mul_right_comm,←sq,hc,le_inv_mul_iff₀ z] at this;/-> this : (∫ (x : Fin 9 → Space), f x ^ 2) * UB ≤ (sy 5).energy f -/ linarith
 have A:_≤(molecule 9 5 nuclei).energy _:=hi.admits R.1 ad
 --> A : UB * ∫ (x : Config 9), (cos (an x) * u x) ^ 2 ≤ (molecule 9 5 nuclei).energy fun x => cos (an x) * u x
 have I:=ims_energy R.1 univ (χ:=![fun x=>cos (an x),fun x=>sin (an x)]) (by intro a _;fin_cases a;exacts [tc,ts]) (by simp) hu
 --> I : (∑ a, (molecule 9 5 nuclei).energy fun x => ![fun x => cos (an x), fun x => sin (an x)] a x * u x) = ((molecule 9 5 nuclei).perturb fun x => ∑ a, kinetic (molecule 9 5 nuclei).mass (![fun x => cos (an x), fun x => sin (an x)] a) x).energy u
 simp only [Fin.sum_univ_two,Matrix.cons_val] at I
 --> I : (((molecule 9 5 nuclei).energy fun x => cos (an x) * u x) + (molecule 9 5 nuclei).energy fun x => sin (an x) * u x) = ((molecule 9 5 nuclei).perturb fun x => kinetic (molecule 9 5 nuclei).mass (fun x => cos (an x)) x + kinetic (molecule 9 5 nuclei).mass (fun x => sin (an x)) x).energy u
 let W:=fun x=>kinetic (fun _=>1) (fun x=>cos (an x)) x+kinetic (fun _=>1) (fun x=>sin (an x)) x
 have w:Weight W:=by simp only [W,kinetic_eq,gradSqOf];/-> ⊢ Weight fun x => ∑ i, (∑ k, pd (unitOf i k) (fun x => cos (an x)) x ^ 2) / (2 * 1) + ∑ i, (∑ k, pd (unitOf i k) (fun x => sin (an x)) x ^ 2) / (2 * 1) -/ fun_prop
 replace I:_=_+mean W u:=I.trans (energy_perturb R.1 w hu)
 --> I : … = (molecule 9 5 nuclei).energy u + mean W u
 have J:∫x,W x*u x^2+100*(sin (an x)*u x)^2≤∫x,300*((∑i,pen (x i))*u x^2):=by
  refine integral_mono_ae (by clear_value W;fun_prop) (by fun_prop) (ta.ae_differentiableAt.mono fun x d=>?_)
  --> x : Config 9;  d : DifferentiableAt ℝ an x
  --> ⊢ (fun x => W x * u x ^ 2 + 100 * (sin (an x) * u x) ^ 2) x ≤ (fun x => 300 * ((∑ i, pen (x i)) * u x ^ 2)) x
  simp only [W];/-> ⊢ (kinetic (fun x => 1) (fun x => cos (an x)) x + kinetic (fun x => 1) (fun x => sin (an x)) x) * u x ^ 2 + 100 * (sin (an x) * u x) ^ 2 ≤ 300 * ((∑ i, pen (x i)) * u x ^ 2) -/ linarith [mul_le_mul_of_nonneg_right (loc x d) (sq_nonneg (u x))]
 clear_value W
 rw [integral_add (by fun_prop) (by fun_prop),integral_const_mul,integral_const_mul,ht] at J
 --> J : (∫ (a : Fin 9 → Space), W a * u a ^ 2) + 100 * ∫ (a : Fin 9 → Space), (sin (an a) * u a) ^ 2 ≤ 300 * tl
 have N:(∫x,(cos (an x)*u x)^2)+(∫x,(sin (an x)*u x)^2)=1:=by
  rw [←integral_add (by fun_prop) (by fun_prop)];/-> ⊢ ∫ (a : Config 9), (cos (an a) * u a) ^ 2 + (sin (an a) * u a) ^ 2 = 1 -/ simp [mul_pow,←add_mul,hn]
 have:0≤∫x,(sin (an x)*u x)^2:=by positivity
 unfold mean at I;unfold UB at A;/-> A : -29.3777 * ∫ (x : Config 9), (cos (an x) * u x) ^ 2 ≤ (molecule 9 5 nuclei).energy fun x => cos (an x) * u x;  I : … = (molecule 9 5 nuclei).energy u + ∫ (x : Fin 9 → Space), W x * u x ^ 2 -/ linarith
def ZS (up:ℕ):Set ℝ:={Z|∃(n:ℕ) (u:Fin n→ Config 9→ℝ),(∀a,(sy up).IsState (u a))∧(∀a b,a≠b→∫x,u a x*u b x=0)∧Z=∑a,exp (-(sy up).energy (u a)/0.32)}
theorem main : Facts → Claim (-125.27) ∧ ¬Claim (-29.3777) := by
 intro h
 --> h : Facts
 have z (up):0∈ZS up:=⟨0,Fin.elim0,by simp,by simp,by simp⟩
 have b (up) (hp:up∈range 10):∀Z∈ZS up,Z≤exp (103.9/0.32)*zz:=by
  rintro _ ⟨n,u,s,o,rfl⟩
  --> n : ℕ;  u : Fin n → Config 9 → ℝ;  s : ∀ (a : Fin n), (sy up).IsState (u a)
  --> o : ∀ (a b : Fin n), a ≠ b → ∫ (x : Config 9), u a x * u b x = 0
  --> ⊢ ∑ a, rexp (-(sy up).energy (u a) / 0.32) ≤ rexp (103.9 / 0.32) * zz
  have t (a):Test (u a):=⟨(s a).1,(s a).2.1⟩
  have H:=heat u t (fun a=>(s a).2.2.1.2) (by
   --> ⊢ ∀ (a b : Fin n), ∫ (x : Config 9), u a x * u b x = if a = b then 1 else 0
   intro a b;split_ifs with e
   --> a b : Fin n;  e : a = b  ⊢ ∫ (x : Config 9), u a x * u b x = 1
   · simpa [e,sq] using (s b).2.2.2
   --> a b : Fin n;  e : ¬a = b  ⊢ ∫ (x : Config 9), u a x * u b x = 0
   exact o a b e)
  --> H : ∑ a, rexp (-(25 / 144) * ∑ i, ∫ (x : Config 9), gradSqOf i (u a) x) ≤ zz
  grw [←H];rw [mul_sum];refine sum_le_sum fun a _=>?_
  --> a : Fin n;  x✝ : a ∈ univ
  --> ⊢ rexp (-(sy up).energy (u a) / 0.32) ≤ rexp (103.9 / 0.32) * rexp (-(25 / 144) * ∑ i, ∫ (x : Config 9), gradSqOf i (u a) x)
  have:_≤(sy up).energy (u a):=many (nre ▸ h.U.2.2.1) (mem_range_succ_iff.1 hp) (t a) (s a).2.2.1.1
  --> this : (∑ i, ∫ (x : Config 9), gradSqOf i (u a) x) / 18 - 103.9 * ∫ (x : Config 9), u a x ^ 2 ≤ (sy up).energy (u a)
  rw [(s a).2.2.2] at this
  --> this : (∑ i, ∫ (x : Config 9), gradSqOf i (u a) x) / 18 - 103.9 * 1 ≤ (sy up).energy (u a)
  rw [←exp_add,exp_le_exp];/-> ⊢ -(sy up).energy (u a) / 0.32 ≤ 103.9 / 0.32 + -(25 / 144) * ∑ i, ∫ (x : Config 9), gradSqOf i (u a) x -/ linear_combination (1/0.32)*this
 obtain ⟨u,s,e⟩:=upp h.U
 --> u : (Fin 9 → Space) → ℝ;  s : (sy 5).IsState u;  e : (sy 5).energy u < UB
 have l:exp (-(sy 5).energy u/0.32)≤∑up∈range 10,sSup (ZS up):=
  (le_csSup ⟨_,b 5 (by simp)⟩ ⟨1,fun _=>u,fun _=>s,fun a b h=>(h (Subsingleton.elim _ _)).elim,by simp⟩).trans (single_le_sum (fun i k=>le_csSup ⟨_,b i k⟩ (z i)) (by simp:5∈range 10))
 have r:=sum_le_sum fun i k=>csSup_le ⟨0,z i⟩ (b i k)
 --> r : ∑ i ∈ range 10, sSup (ZS i) ≤ ∑ i ∈ range 10, rexp (103.9 / 0.32) * zz
 rw [sum_const,card_range,nsmul_eq_mul,mul_left_comm] at r
 --> r : ∑ i ∈ range 10, sSup (ZS i) ≤ rexp (103.9 / 0.32) * (↑10 * zz)
 have p:=(exp_pos _).trans_le l
 --> p : 0 < ∑ up ∈ range 10, sSup (ZS up)
 have R:=log_le_log p r
 --> R : log (∑ up ∈ range 10, sSup (ZS up)) ≤ log (rexp (103.9 / 0.32) * (↑10 * zz))
 rw [log_mul (exp_ne_zero _) (right_ne_zero_of_mul (p.trans_le r).ne'),log_exp] at R
 --> R : log (∑ up ∈ range 10, sSup (ZS up)) ≤ 103.9 / 0.32 + log (↑10 * zz)
 have L:=(le_log_iff_exp_le p).2 l
 --> L : -(sy 5).energy u / 0.32 ≤ log (∑ up ∈ range 10, sSup (ZS up))
 have q:quantity= -0.32*log (∑up∈range 10,sSup (ZS up)):=rfl
 have f:0.32*log (10*zz)≤_:=h.T.1
 --> f : 0.32 * log (10 * zz) ≤ 21.37
 push_cast at R
 --> R : log (∑ up ∈ range 10, sSup (ZS up)) ≤ 103.9 / 0.32 + log (10 * zz)
 simp only [Claim,q,not_le];unfold UB at e
 --> e : (sy 5).energy u < -29.3777
 --> ⊢ -125.27 ≤ -0.32 * log (∑ up ∈ range 10, sSup (ZS up)) ∧ -0.32 * log (∑ up ∈ range 10, sSup (ZS up)) < -29.3777
 exact ⟨by linear_combination 0.32*R+f,by linear_combination 0.32*L+e⟩
end
end
```
